# C₃H₃O: indirect repulsion: bounds proved in Lean

## Problem

I want rigorous lower and upper bounds on the indirect, or exchange-correlation, part of the electrons' repulsion in the ground state of the radical C₃H₃O (SMILES C#CO[CH2]). That is the mean of 1/rᵢⱼ summed over the pairs of electrons, less ½ ∫∫ ρ(r) ρ(r′)/|r − r′|, where ρ is the electron density, in hartree. The Hamiltonian is the nonrelativistic Coulomb one, with fixed point nuclei, whose positions the Lean file below gives in bohr. If the lowest level is degenerate, I want the least value over its real wave functions.

## Result

The exact value is between -9115 and 2103.

## The claim in Lean 4

```lean
import Mathlib

open MeasureTheory

abbrev Space := EuclideanSpace ℝ (Fin 3)

/-- `N` quantum particles: their masses, their potential energy, and a condition on their wave function. -/
structure Particles (N : ℕ) where
  mass : Fin N → ℝ
  potential : (Fin N → Space) → ℝ
  Allowed : ((Fin N → Space) → ℝ) → Prop

def Particles.IsState {N : ℕ} (S : Particles N) (ψ : (Fin N → Space) → ℝ) : Prop :=
  ContDiff ℝ (⊤ : ℕ∞) ψ ∧ HasCompactSupport ψ ∧ S.Allowed ψ ∧ ∫ x, ψ x ^ 2 = 1

noncomputable def kinetic {N : ℕ} (mass : Fin N → ℝ) (ψ : (Fin N → Space) → ℝ)
    (x : Fin N → Space) : ℝ :=
  ∑ i, ∑ k, fderiv ℝ ψ x (Pi.single i (EuclideanSpace.single k 1)) ^ 2 / (2 * mass i)

noncomputable def Particles.energy {N : ℕ} (S : Particles N) (ψ : (Fin N → Space) → ℝ) : ℝ :=
  ∫ x, (kinetic S.mass ψ x + S.potential x * ψ x ^ 2)

noncomputable def Particles.groundEnergy {N : ℕ} (S : Particles N) : ℝ :=
  sInf (S.energy '' {ψ | S.IsState ψ})

/-- The Pauli principle for electrons, of which the first `up` have spin up and the rest spin down. -/
def Pauli {N : ℕ} (up : ℕ) (ψ : (Fin N → Space) → ℝ) : Prop :=
  ∀ i j : Fin N, i ≠ j → (i.val < up ↔ j.val < up) → ∀ x, ψ (x ∘ Equiv.swap i j) = -ψ x

/-- The Coulomb energy of electrons at `x`, among nuclei given as (charge, position). -/
noncomputable def coulomb {N : ℕ} (nuclei : List (ℝ × Space)) (x : Fin N → Space) : ℝ :=
  ∑ i, ((∑ j ∈ Finset.Iio i, 1 / ‖x i - x j‖) - (nuclei.map fun n => n.1 / ‖x i - n.2‖).sum)

/-- The Coulomb repulsion of the nuclei, with each pair counted once. -/
noncomputable def nuclearRepulsion : List (ℝ × Space) → ℝ
  | [] => 0
  | n :: rest => (rest.map fun m => n.1 * m.1 / ‖n.2 - m.2‖).sum + nuclearRepulsion rest

/-- `N` electrons, `up` of them with spin up, among fixed nuclei. -/
noncomputable def molecule (N up : ℕ) (nuclei : List (ℝ × Space)) : Particles N where
  mass _ := 1
  potential x := coulomb nuclei x + nuclearRepulsion nuclei
  Allowed := Pauli up

/-- The same particles, with a further condition on their wave function. -/
def Particles.restrict {N : ℕ} (S : Particles N) (P : ((Fin N → Space) → ℝ) → Prop) : Particles N :=
  { S with Allowed := fun ψ => S.Allowed ψ ∧ P ψ }

/-- The same particles, with `V` added to their potential energy. -/
def Particles.perturb {N : ℕ} (S : Particles N) (V : (Fin N → Space) → ℝ) : Particles N :=
  { S with potential := fun x => S.potential x + V x }

/-- The energy levels, by the min-max principle. They are counted from 0, with multiplicity. -/
noncomputable def Particles.level {N : ℕ} (S : Particles N) (k : ℕ) : ℝ :=
  sInf {E | ∃ ψ : Fin (k + 1) → (Fin N → Space) → ℝ, ∀ c : Fin (k + 1) → ℝ, ∑ a, c a ^ 2 = 1 →
    S.IsState (∑ a, c a • ψ a) ∧ S.energy (∑ a, c a • ψ a) ≤ E}

noncomputable def mean {N : ℕ} (f ψ : (Fin N → Space) → ℝ) : ℝ :=
  ∫ x, f x * ψ x ^ 2

/-- The value of `A` in the ground state, or its least value if there are several: the lower limit of
`A ψ` as the energy of `ψ` tends to the lowest. -/
noncomputable def Particles.groundValue {N : ℕ} (S : Particles N) (A : ((Fin N → Space) → ℝ) → ℝ) : ℝ :=
  sSup {a | ∃ ε > 0, ∀ ψ, S.IsState ψ → S.energy ψ ≤ S.groundEnergy + ε → a ≤ A ψ}

/-- The sum of `g` of the distance over the pairs of electrons, with each pair counted once. -/
noncomputable def pairSum {N : ℕ} (g : ℝ → ℝ) (x : Fin N → Space) : ℝ :=
  ∑ i, ∑ j ∈ Finset.Iio i, g ‖x i - x j‖

/-- The classical repulsion of the electron density with itself, ½ ∫∫ ρ(r) ρ(r') / |r - r'|. -/
noncomputable def directEnergy {N : ℕ} (ψ : (Fin N → Space) → ℝ) : ℝ :=
  mean (fun x => mean (fun y => ∑ i, ∑ j, 1 / ‖x i - y j‖) ψ) ψ / 2

noncomputable def nuclei : List (ℝ × Space) :=
  [(6, !₂[-0.004, -0.377, -3.438]), (6, !₂[0, 0.284, -1.264]), (8, !₂[-0.007, 1.019, 1.056]),
   (6, !₂[0.062, -0.696, 2.959]), (1, !₂[-0.001, -0.843, -5.359]), (1, !₂[-0.122, -2.677, 2.567]),
   (1, !₂[-0.17, 0.102, 4.802])]

noncomputable def quantity : ℝ :=
  (molecule 29 15 nuclei).groundValue fun ψ => mean (pairSum fun r => 1 / r) ψ - directEnergy ψ

def Claim (bound : ℝ) : Prop :=
  bound ≤ quantity
```

No numerical facts are assumed, so `Facts` below is just `True`.

## Proof

Comments that start with `-->` or `/->` are Lean's own output: what is new in the first goal and its hypotheses before the next tactic, apart from very long entries. In them, … is a subterm that hasn't changed since that goal or hypothesis was last shown.

```lean
lemma piece (Z a d u z:ℝ) (h: d≤z-a ∨ d≤a-z) (k:0≤d ∧ 0≤u ∧ Z≤u*(1+2*d^2)) : Z/(1+2*(z-a)^2)≤u := by
  obtain ⟨k,l,m⟩:=k
  --> k : 0 ≤ d;  l : 0 ≤ u;  m : Z ≤ u * (1 + 2 * d ^ 2)
  have : d^2≤(z-a)^2 := by rcases h with h|h <;> nlinarith
  rw [div_le_iff₀ (by positivity)]; /-> ⊢ Z ≤ u * (1 + 2 * (z - a) ^ 2) -/ nlinarith
lemma line (z:ℝ) : 6/(1+2*(z-(-3.438))^2)+6/(1+2*(z-(-1.264))^2)+8/(1+2*(z-(1.056))^2)+6/(1+2*(z-(2.959))^2)+1/(1+2*(z-(-5.359))^2)+1/(1+2*(z-(2.567))^2)+1/(1+2*(z-(4.802))^2)≤9.63 := by
  rcases le_total z (-5359/1000) with h|h
  ·
    have := piece 6 (-3.438) (1921/1000) (179/250) z (by right; linarith) (by norm_num)
    have := piece 6 (-1.264) (819/200) (869/5000) z (by right; linarith) (by norm_num)
    have := piece 8 (1.056) (1283/200) (961/10000) z (by right; linarith) (by norm_num)
    have := piece 6 (2.959) (4159/500) (431/10000) z (by right; linarith) (by norm_num)
    have := piece 1 (-5.359) (0) (1) z (by right; linarith) (by norm_num)
    have := piece 1 (2.567) (3963/500) (79/10000) z (by right; linarith) (by norm_num)
    have := piece 1 (4.802) (10161/1000) (49/10000) z (by right; linarith) (by norm_num)
    linarith
  rcases le_total z (-1719/500) with h|h
  ·
    have := piece 6 (-3.438) (0) (6) z (by right; linarith) (by norm_num)
    have := piece 6 (-1.264) (1087/500) (5741/10000) z (by right; linarith) (by norm_num)
    have := piece 8 (1.056) (2247/500) (1933/10000) z (by right; linarith) (by norm_num)
    have := piece 6 (2.959) (6397/1000) (29/400) z (by right; linarith) (by norm_num)
    have := piece 1 (-5.359) (0) (1) z (by left; linarith) (by norm_num)
    have := piece 1 (2.567) (1201/200) (137/10000) z (by right; linarith) (by norm_num)
    have := piece 1 (4.802) (206/25) (37/5000) z (by right; linarith) (by norm_num)
    linarith
  rcases le_total z (-397/200) with h|h
  ·
    have := piece 6 (-3.438) (0) (6) z (by left; linarith) (by norm_num)
    have := piece 6 (-1.264) (721/1000) (29417/10000) z (by right; linarith) (by norm_num)
    have := piece 8 (1.056) (3041/1000) (513/1250) z (by right; linarith) (by norm_num)
    have := piece 6 (2.959) (618/125) (1203/10000) z (by right; linarith) (by norm_num)
    have := piece 1 (-5.359) (1921/1000) (597/5000) z (by left; linarith) (by norm_num)
    have := piece 1 (2.567) (569/125) (59/2500) z (by right; linarith) (by norm_num)
    have := piece 1 (4.802) (6787/1000) (27/2500) z (by right; linarith) (by norm_num)
    linarith
  rcases le_total z (-158/125) with h|h
  ·
    have := piece 6 (-3.438) (1453/1000) (11489/10000) z (by left; linarith) (by norm_num)
    have := piece 6 (-1.264) (0) (6) z (by right; linarith) (by norm_num)
    have := piece 8 (1.056) (58/25) (17/25) z (by right; linarith) (by norm_num)
    have := piece 6 (2.959) (4223/1000) (1637/10000) z (by right; linarith) (by norm_num)
    have := piece 1 (-5.359) (1687/500) (421/10000) z (by left; linarith) (by norm_num)
    have := piece 1 (2.567) (3831/1000) (33/1000) z (by right; linarith) (by norm_num)
    have := piece 1 (4.802) (3033/500) (27/2000) z (by right; linarith) (by norm_num)
    linarith
  rcases le_total z (37/1000) with h|h
  ·
    have := piece 6 (-3.438) (1087/500) (5741/10000) z (by left; linarith) (by norm_num)
    have := piece 6 (-1.264) (0) (6) z (by left; linarith) (by norm_num)
    have := piece 8 (1.056) (1019/1000) (13001/5000) z (by right; linarith) (by norm_num)
    have := piece 6 (2.959) (1461/500) (83/250) z (by right; linarith) (by norm_num)
    have := piece 1 (-5.359) (819/200) (29/1000) z (by left; linarith) (by norm_num)
    … (141 more lines like those above)
    linarith

noncomputable section
abbrev X := Fin 29 → Space
abbrev S := molecule 29 15 nuclei
def ee (i:Fin 29) (k:Fin 3) : X := Pi.single i (EuclideanSpace.single k 1)
def dd (p:X→ℝ) (i k) (x:X) := fderiv ℝ p x (ee i k)
def Q (p:X→ℝ) (t:ℝ) (i) (x:X) := (t^2*p x^2+∑ k,dd p i k x^2)/(2*t)
variable {p:X→ℝ}
lemma dc (h:S.IsState p) (i k) : Continuous (dd p i k) :=
  (h.1.continuous_fderiv (by simp)).clm_apply continuous_const
lemma ii (h:S.IsState p) {f:X→ℝ} (c:Continuous f) (z:∀ x,p x=0 → fderiv ℝ p x=0 → f x=0) : Integrable f := …  -- left out, as it's much like another proof
lemma ibp (h:S.IsState p) (i k) (f g:X→ℝ) (cf:Continuous f) (cg:Continuous g)
    (d:∀ x,HasLineDerivAt ℝ f (g x) x (ee i k)) : ∫ x,(g x*p x^2+f x*(2*p x*dd p i k x))=0 := by
  have cp:=h.1.continuous
  --> cp : Continuous p
  have cd:=dc h
  --> cd : ∀ (i : Fin 29) (k : Fin 3), Continuous (dd p i k)
  have e (x) : HasLineDerivAt ℝ (fun x=>p x^2) (2*p x*dd p i k x) x (ee i k) := by
    simpa [dd] using (((h.1.differentiable (by simp)) x).hasFDerivAt.pow 2).hasLineDerivAt (ee i k)
  have := integral_bilinear_hasLineDerivAt_right_eq_neg_left_of_integrable (μ:=volume) (B:=ContinuousLinearMap.mul ℝ ℝ) (f:=f) (f':=g) (g:=fun x=>p x^2) (g':=fun x=>2*p x*dd p i k x) (v:=ee i k) (ii h (by fun_prop (disch := intros; positivity)) (by intro x u v; simp [dd,u,v])) (ii h (by fun_prop (disch := intros; positivity)) (by intro x u v; simp [dd,u,v])) (ii h (by fun_prop (disch := intros; positivity)) (by intro x u v; simp [dd,u,v])) (fun x _=>d x) (fun x _=>e x)
  --> this : ∫ (x : X), ((ContinuousLinearMap.mul ℝ ℝ) (f x)) (2 * p x * dd p i k x) = -∫ (x : X), ((ContinuousLinearMap.mul ℝ ℝ) (g x)) (p x ^ 2)
  simp only [ContinuousLinearMap.mul_apply'] at this
  --> this : ∫ (x : X), f x * (2 * p x * dd p i k x) = -∫ (x : X), g x * p x ^ 2
  rw [integral_add,this]; /-> ⊢ (∫ (a : X), g a * p a ^ 2) + -∫ (x : X), g x * p x ^ 2 = 0 -/ simp
  --> ⊢ Integrable (fun x => g x * p x ^ 2) volume
  all_goals exact (ii h (by fun_prop (disch := intros; positivity)) (by intro x u v; simp [dd,u,v]))
def H (b s:ℝ) := (s*(1+b*s^2))⁻¹
def J (b s:ℝ) := (1+3*b*s^2)/(s^3*(1+b*s^2)^2)
lemma der (b q y:ℝ) (hb:0≤b) (hq:0<q) : HasDerivAt (fun t:ℝ=>(y+t)*H b √(q+2*y*t+t^2)) (H b √q-y^2*J b √q) 0 := by
  have i:=hasDerivAt_id' (0:ℝ)
  --> i : HasDerivAt (fun x => x) 1 0
  have a:=(((i.const_mul (2*y)).const_add q).fun_add (i.fun_pow 2)).sqrt (by simp; /-> ⊢ ¬q = 0 -/ positivity)
  --> a : HasDerivAt (fun y_1 => √(q + 2 * y * y_1 + y_1 ^ 2)) ((2 * y * 1 + ↑2 * 0 ^ (2 - 1) * 1) / (2 * √(q + 2 * y * 0 + 0 ^ 2))) 0
  have c:=(i.const_add y).fun_mul ((a.fun_mul (((a.fun_pow 2).const_mul b).const_add 1)).fun_inv (by simp only [mul_zero,add_zero]; /-> ⊢ √(q + 0 ^ 2) * (1 + b * √(q + 0 ^ 2) ^ 2) ≠ 0 -/ positivity))
  refine c.congr_deriv ?_
  have z:q+2*y*0+0^2=q := by ring
  simp only [z,H,J]
  --> ⊢ 1 * (√q * (1 + b * √q ^ 2))⁻¹ + (y + 0) * (-((2 * y * 1 + ↑2 * 0 ^ (2 - 1) * 1) / (2 * √q) * (1 + b * √q ^ 2) + √q * (b * (↑2 * √q ^ (2 - 1) * ((2 * y * 1 + ↑2 * 0 ^ (2 - 1) * 1) / (2 * √q))))) / (√q * (1 + b * √q ^ 2)) ^ 2) = (√q * (1 + b * √q ^ 2))⁻¹ - y ^ 2 * ((1 + 3 * b * √q ^ 2) / (√q ^ 3 * (1 + b * √q ^ 2) ^ 2))
  have :0<√q := by positivity
  generalize √q=s at this
  --> s : ℝ;  this : 0 < s
  --> ⊢ 1 * (s * (1 + b * s ^ 2))⁻¹ + (y + 0) * (-((2 * y * 1 + ↑2 * 0 ^ (2 - 1) * 1) / (2 * s) * (1 + b * s ^ 2) + s * (b * (↑2 * s ^ (2 - 1) * ((2 * y * 1 + ↑2 * 0 ^ (2 - 1) * 1) / (2 * s))))) / (s * (1 + b * s ^ 2)) ^ 2) = (s * (1 + b * s ^ 2))⁻¹ - y ^ 2 * ((1 + 3 * b * s ^ 2) / (s ^ 3 * (1 + b * s ^ 2) ^ 2))
  norm_num
  --> ⊢ (1 + b * s ^ 2)⁻¹ * s⁻¹ + y * ((-(s * (b * (2 * s * (2 * y / (2 * s))))) + -(2 * y / (2 * s) * (1 + b * s ^ 2))) / (s * (1 + b * s ^ 2)) ^ 2) = (1 + b * s ^ 2)⁻¹ * s⁻¹ - …
  field_simp
  --> ⊢ s ^ 2 * (1 + b * s ^ 2) + y ^ 2 * (-(b * s ^ 2 * 2) + -(1 + b * s ^ 2)) = s ^ 2 * (1 + b * s ^ 2) - y ^ 2 * (1 + b * s ^ 2 * 3)
  ring
lemma alg (b s t u:ℝ) (y:Space) (d:Fin 3→ℝ) (hb:b=0∨b=2) (hs:0<s) (ht:0<t) (hy:‖y‖^2 ≤ s^2) :
    1/s*u^2 ≤ (0.215*b*u^2+(0.71*b*u^2+(t^2*u^2+∑ k,d k^2)/(2*t))/(1+b*‖y‖^2))+(∑ k,((H b s-y k^2*J b s)*u^2+y k*H b s*(2*u*d k)))/2 := by
  have b0:0≤b := by rcases hb with h|h <;> linarith
  have n:‖y‖^2=∑ k,y k^2 := by simp [EuclideanSpace.norm_sq_eq]
  have a:1/s≤0.215*b+0.71*b/(1+b*s^2)+(3*H b s-s^2*J b s)/2 := by
    unfold H J
    --> ⊢ 1 / s ≤ … + (3 * (s * (1 + b * s ^ 2))⁻¹ - s ^ 2 * ((1 + 3 * b * s ^ 2) / (s ^ 3 * (1 + b * s ^ 2) ^ 2))) / 2
    rcases hb with rfl|rfl
    --> b0 : 0 ≤ 0
    --> ⊢ 1 / s ≤ 0.215 * 0 + 0.71 * 0 / (1 + 0 * s ^ 2) + (3 * (s * (1 + 0 * s ^ 2))⁻¹ - s ^ 2 * ((1 + 3 * 0 * s ^ 2) / (s ^ 3 * (1 + 0 * s ^ 2) ^ 2))) / 2
    · apply le_of_eq; field_simp; /-> ⊢ (1 + s ^ 2 * 0) ^ 2 * 2 = s * 0 * (1 + s ^ 2 * 0) * (0.215 * (1 + s ^ 2 * 0) + 0.71) * 2 + ((1 + s ^ 2 * 0) * 3 - (1 + s ^ 2 * 0 * 3)) -/ ring
    --> b0 : 0 ≤ 2
    --> ⊢ 1 / s ≤ 0.215 * 2 + 0.71 * 2 / (1 + 2 * s ^ 2) + (3 * (s * (1 + 2 * s ^ 2))⁻¹ - s ^ 2 * ((1 + 3 * 2 * s ^ 2) / (s ^ 3 * (1 + 2 * s ^ 2) ^ 2))) / 2
    · field_simp
      --> ⊢ 2 * (1 + s ^ 2 * 2) ^ 2 ≤ s * 2 ^ 2 * (1 + s ^ 2 * 2) * (0.215 * (1 + s ^ 2 * 2) + 0.71) + ((1 + s ^ 2 * 2) * 3 - (1 + s ^ 2 * 2 * 3))
      nlinarith [sq_nonneg (s-0.53),mul_nonneg hs.le (sq_nonneg (s-0.53)),mul_nonneg hs.le (sq_nonneg (s^2-1.163*s+0.05)),mul_nonneg hs.le (sq_nonneg (s^2-50/43*s+0.05))]
  have c:(0.71*b*u^2+(t^2*u^2+∑ k,d k^2)/(2*t))/(1+b*s^2)≤(0.71*b*u^2+(t^2*u^2+∑ k,d k^2)/(2*t))/(1+b*‖y‖^2) := by gcongr
  have e:0≤(s^2-∑ k,y k^2)*(u^2*(J b s+t/s^2/(1+b*s^2))/2) := mul_nonneg (by linarith) (by unfold J; /-> ⊢ 0 ≤ u ^ 2 * ((1 + 3 * b * s ^ 2) / (s ^ 3 * (1 + b * s ^ 2) ^ 2) + t / s ^ 2 / (1 + b * s ^ 2)) / 2 -/ positivity)
  have f:0≤(∑ k,(t*u*y k/s+d k)^2)/(2*t)/(1+b*s^2) := by positivity
  have g:=add_le_add (add_le_add (add_le_add (mul_le_mul_of_nonneg_right a (sq_nonneg u)) c) e) f
  rw [←sub_nonneg] at g ⊢
  --> ⊢ 0 ≤ … - 1 / s * u ^ 2
  refine g.trans_eq ?_
  simp only [Fin.sum_univ_three,H]
  field_simp
  ring
def R (p:X→ℝ) (b t:ℝ) (i) (a:Space) (x:X) := 0.215*b*p x^2+(0.71*b*p x^2+Q p t i x)/(1+b*‖x i-a‖^2)
lemma ri (h:S.IsState p) (b t i) (hb:0≤b) (c:X→Space) (hc:Continuous c) : Integrable fun x=>R p b t i (c x) x := by
  have cp:=h.1.continuous
  --> cp : Continuous p
  have cd:=dc h
  --> cd : ∀ (i : Fin 29) (k : Fin 3), Continuous (dd p i k)
  unfold R Q
  --> ⊢ Integrable (fun x => 0.215 * b * p x ^ 2 + (0.71 * b * p x ^ 2 + (t ^ 2 * p x ^ 2 + ∑ k, dd p i k x ^ 2) / (2 * t)) / (1 + b * ‖x i - c x‖ ^ 2)) volume
  exact (ii h (by fun_prop (disch := intros; positivity)) (by intro x u v; /-> x : X;  u : p x = 0;  v : fderiv ℝ p x = 0  ⊢ 0.215 * b * p x ^ 2 + (0.71 * b * p x ^ 2 + (t ^ 2 * p x ^ 2 + ∑ k, dd p i k x ^ 2) / (2 * t)) / (1 + b * ‖x i - c x‖ ^ 2) = 0 -/ simp [dd,u,v]))
lemma reg (h:S.IsState p) (b t i) (hb:b=0∨b=2) (ht:0<t) (c:X→Space) (hc:Continuous c)
    (hi:∀ x k (t:ℝ),c (x+t•ee i k)=c x) (e:ℝ) (he:0<e) :
    ∫ x,1/√(‖x i-c x‖^2+e)*p x^2 ≤ ∫ x,R p b t i (c x) x := by
  have cp:=h.1.continuous
  --> cp : Continuous p
  have cd:=dc h
  --> cd : ∀ (i : Fin 29) (k : Fin 3), Continuous (dd p i k)
  have b0:0≤b := by rcases hb with h|h <;> linarith
  let f (k) (x:X) := (x i-c x) k*H b √(‖x i-c x‖^2+e)
  let g (k) (x:X) := H b √(‖x i-c x‖^2+e)-(x i-c x) k^2*J b √(‖x i-c x‖^2+e)
  have cf (k):Continuous (f k) := by unfold f H; /-> ⊢ Continuous fun x => (x i - c x).ofLp k * (√(‖x i - c x‖ ^ 2 + e) * (1 + b * √(‖x i - c x‖ ^ 2 + e) ^ 2))⁻¹ -/ fun_prop (disch := intros; /-> x✝ : X  ⊢ √(‖x✝ i - c x✝‖ ^ 2 + e) * (1 + b * √(‖x✝ i - c x✝‖ ^ 2 + e) ^ 2) ≠ 0 -/ positivity)
  have cg (k):Continuous (g k) := by unfold g H J; /-> ⊢ Continuous fun x => (√(‖x i - c x‖ ^ 2 + e) * (1 + b * √(‖x i - c x‖ ^ 2 + e) ^ 2))⁻¹ - (x i - c x).ofLp k ^ 2 * ((1 + 3 * b * √(‖x i - c x‖ ^ 2 + e) ^ 2) / (√(‖x i - c x‖ ^ 2 + e) ^ 3 * (1 + b * √(‖x i - c x‖ ^ 2 + e) ^ 2) ^ 2)) -/ fun_prop (disch := intros; positivity)
  have z (k):=ibp h i k _ _ (cf k) (cg k) (fun x=>by
    --> k : Fin 3;  x : X  ⊢ HasLineDerivAt ℝ (f k) (g k x) x (ee i k)
    refine (der b (‖x i-c x‖^2+e) ((x i-c x) k) b0 (by positivity)).congr_of_eventuallyEq (.of_forall fun t=>?_)
    --> ht : 0 < t✝
    --> ⊢ (fun t => f k (x + t • ee i k)) t = (fun t => ((x i - c x).ofLp k + t) * H b √(‖x i - c x‖ ^ 2 + e + 2 * (x i - c x).ofLp k * t + t ^ 2)) t
    simp only [f,hi]
    --> ⊢ ((x + t • ee i k) i - c x).ofLp k * H b √(‖(x + t • ee i k) i - c x‖ ^ 2 + e) = …
    congr 1
    --> ⊢ ((x + t • ee i k) i - c x).ofLp k = (x i - c x).ofLp k + t
    · simp [ee]; /-> ⊢ (x i).ofLp k + t - (c x).ofLp k = (x i).ofLp k - (c x).ofLp k + t -/ ring
    --> ⊢ H b √(‖(x + t • ee i k) i - c x‖ ^ 2 + e) = H b √(‖x i - c x‖ ^ 2 + e + 2 * (x i - c x).ofLp k * t + t ^ 2)
    · congr 2
      --> ⊢ ‖(x + t • ee i k) i - c x‖ ^ 2 + e = ‖x i - c x‖ ^ 2 + e + 2 * (x i - c x).ofLp k * t + t ^ 2
      simp only [EuclideanSpace.norm_sq_eq,Fin.sum_univ_three]
      --> ⊢ ‖((x + t • ee i k) i - c x).ofLp 0‖ ^ 2 + ‖((x + t • ee i k) i - c x).ofLp 1‖ ^ 2 + ‖((x + t • ee i k) i - c x).ofLp 2‖ ^ 2 + e = ‖(x i - c x).ofLp 0‖ ^ 2 + ‖(x i - c x).ofLp 1‖ ^ 2 + ‖(x i - c x).ofLp 2‖ ^ 2 + e + 2 * (x i - c x).ofLp k * t + t ^ 2
      fin_cases k <;> simp [ee] <;> ring)
  --> z : ∀ (k : Fin 3), ∫ (x : X), g k x * p x ^ 2 + f k x * (2 * p x * dd p i k x) = 0
  have a (k):Integrable fun x=>g k x*p x^2+f k x*(2*p x*dd p i k x) := (ii h (by fun_prop (disch := intros; positivity)) (by intro x u v; /-> k : Fin 3;  x : X;  u : p x = 0;  v : fderiv ℝ p x = 0  ⊢ g k x * p x ^ 2 + f k x * (2 * p x * dd p i k x) = 0 -/ simp [dd,u,v]))
  have a2:=(integrable_finset_sum Finset.univ fun k _=>a k).div_const 2
  --> a2 : Integrable (fun x => (∑ i_1, (g i_1 x * p x ^ 2 + f i_1 x * (2 * p x * dd p i i_1 x))) / 2) volume
  have r:=ri h b t i b0 c hc
  --> r : Integrable (fun x => R p b t i (c x) x) volume
  refine (integral_mono_of_nonneg (.of_forall fun x=>by positivity) (r.add a2) (.of_forall fun x=>?_)).trans ?_
  --> x : X
  --> ⊢ … ≤ ((fun x => R p b t i (c x) x) + fun x => (∑ i_1, (g i_1 x * p x ^ 2 + f i_1 x * (2 * p x * dd p i i_1 x))) / 2) x
  · exact alg b _ t (p x) (x i-c x) (fun k=>dd p i k x) hb (by positivity) ht (by rw [Real.sq_sqrt (by positivity)]; /-> ⊢ ‖x i - c x‖ ^ 2 ≤ ‖x i - c x‖ ^ 2 + e -/ linarith)
  --> ⊢ ∫ (a : X), ((fun x => R p b t i (c x) x) + fun x => (∑ i_1, (g i_1 x * p x ^ 2 + f i_1 x * (2 * p x * dd p i i_1 x))) / 2) a ≤ ∫ (x : X), R p b t i (c x) x
  · rw [integral_add' r a2,integral_div,integral_finset_sum _ fun k _=>a k]; /-> ⊢ (∫ (a : X), R p b t i (c a) a) + (∑ i_1, ∫ (a : X), g i_1 a * p a ^ 2 + f i_1 a * (2 * p a * dd p i i_1 a)) / 2 ≤ ∫ (x : X), R p b t i (c x) x -/ simp [z]
open Filter Topology in
lemma core (h:S.IsState p) (b t i) (hb:b=0∨b=2) (ht:0<t) (c:X→Space) (hc:Continuous c)
    (hi:∀ x k (t:ℝ),c (x+t•ee i k)=c x) : Integrable (fun x=>1/‖x i-c x‖*p x^2) ∧
    ∫ x,1/‖x i-c x‖*p x^2 ≤ ∫ x,R p b t i (c x) x := by
  have cp:=h.1.continuous
  --> cp : Continuous p
  have cd:=dc h
  --> cd : ∀ (i : Fin 29) (k : Fin 3), Continuous (dd p i k)
  let f (n:ℕ) (x:X) := ‖x i-c x‖/(‖x i-c x‖^2+1/(n+1))*p x^2
  have f0 (n x):0≤f n x := by unfold f; /-> ⊢ 0 ≤ ‖x i - c x‖ / (‖x i - c x‖ ^ 2 + 1 / (↑n + 1)) * p x ^ 2 -/ positivity
  have fi (n):Integrable (f n) := by unfold f; /-> ⊢ Integrable (fun x => ‖x i - c x‖ / (‖x i - c x‖ ^ 2 + 1 / (↑n + 1)) * p x ^ 2) volume -/ exact (ii h (by fun_prop (disch := intros; positivity)) (by intro x u v; /-> x : X;  u : p x = 0;  v : fderiv ℝ p x = 0  ⊢ ‖x i - c x‖ / (‖x i - c x‖ ^ 2 + 1 / (↑n + 1)) * p x ^ 2 = 0 -/ simp [dd,u,v]))
  have l (n):∫ x,f n x ≤ ∫ x,R p b t i (c x) x := by
    refine le_trans ?_ (reg h b t i hb ht c hc hi (1/(n+1)) (by positivity))
    --> ⊢ ∫ (x : X), f n x ≤ ∫ (x : X), 1 / √(‖x i - c x‖ ^ 2 + 1 / (↑n + 1)) * p x ^ 2
    refine integral_mono (fi n) (ii h (by fun_prop (disch := intros; positivity)) (by intro x u v; simp [dd,u,v])) fun x=>mul_le_mul_of_nonneg_right ?_ (sq_nonneg _)
    --> x : X  ⊢ ‖x i - c x‖ / (‖x i - c x‖ ^ 2 + 1 / (↑n + 1)) ≤ 1 / √(‖x i - c x‖ ^ 2 + 1 / (↑n + 1))
    rw [←Real.sqrt_div_self']
    --> ⊢ … ≤ √(‖x i - c x‖ ^ 2 + 1 / (↑n + 1)) / (‖x i - c x‖ ^ 2 + 1 / (↑n + 1))
    gcongr
    --> ⊢ ‖x i - c x‖ ≤ √(‖x i - c x‖ ^ 2 + 1 / (↑n + 1))
    exact Real.le_sqrt_of_sq_le (le_add_of_nonneg_right (by positivity))
  have m (x):Tendsto (f · x) atTop (𝓝 (1/‖x i-c x‖*p x^2)) := by
    apply Tendsto.mul_const
    --> ⊢ Tendsto (fun x_1 => ‖x i - c x‖ / (‖x i - c x‖ ^ 2 + 1 / (↑x_1 + 1))) atTop (𝓝 (1 / ‖x i - c x‖))
    generalize ‖x i-c x‖=r
    --> r : ℝ  ⊢ Tendsto (fun x => r / (r ^ 2 + 1 / (↑x + 1))) atTop (𝓝 (1 / r))
    by_cases z:r=0
    --> z : r = 0
    · simp [z]
    --> z : ¬r = 0
    rw [show 1/r=r/(r^2+0) by rw [add_zero]; /-> ⊢ 1 / r = r / r ^ 2 -/ field_simp]
    --> ⊢ Tendsto (fun x => r / (r ^ 2 + 1 / (↑x + 1))) atTop (𝓝 (r / (r ^ 2 + 0)))
    exact tendsto_const_nhds.div (tendsto_const_nhds.add tendsto_one_div_add_atTop_nhds_zero_nat) (by simpa)
  have k:∫⁻ x,ENNReal.ofReal (1/‖x i-c x‖*p x^2)≤ENNReal.ofReal (∫ x,R p b t i (c x) x) := by
    rw [←lintegral_congr fun x=>(ENNReal.tendsto_ofReal (m x)).liminf_eq]
    --> ⊢ ∫⁻ (a : X), liminf (fun a_1 => ENNReal.ofReal (f a_1 a)) atTop ≤ ENNReal.ofReal (∫ (x : X), R p b t i (c x) x)
    refine (lintegral_liminf_le' fun n=>(fi n).aemeasurable.ennreal_ofReal).trans (liminf_le_of_frequently_le' (.of_forall fun n=>?_))
    --> n : ℕ  ⊢ ∫⁻ (a : X), ENNReal.ofReal (f n a) ≤ ENNReal.ofReal (∫ (x : X), R p b t i (c x) x)
    rw [←ofReal_integral_eq_lintegral_ofReal (fi n) (.of_forall (f0 n))]
    --> ⊢ ENNReal.ofReal (∫ (x : X), f n x) ≤ ENNReal.ofReal (∫ (x : X), R p b t i (c x) x)
    exact ENNReal.ofReal_le_ofReal (l n)
  have z:0≤ᵐ[volume] fun x=>1/‖x i-c x‖*p x^2 := .of_forall fun x=>by positivity
  have a:Integrable (fun x=>1/‖x i-c x‖*p x^2) := ⟨Measurable.aestronglyMeasurable (by fun_prop),(hasFiniteIntegral_iff_ofReal z).2 (k.trans_lt ENNReal.ofReal_lt_top)⟩
  rw [←ofReal_integral_eq_lintegral_ofReal a z] at k
  --> k : ENNReal.ofReal (∫ (x : X), 1 / ‖x i - c x‖ * p x ^ 2) ≤ ENNReal.ofReal (∫ (x : X), R p b t i (c x) x)
  exact ⟨a,(ENNReal.ofReal_le_ofReal_iff ((integral_nonneg (f0 0)).trans (l 0))).1 k⟩
lemma ni (h:S.IsState p) (i) (a:Space) : Integrable fun x=>1/‖x i-a‖*p x^2 :=
  (core h 0 1 i (by simp) one_pos (fun _=>a) continuous_const (by simp)).1
def W : X→ℝ := pairSum fun r=>1/r
def V (x:X) := ∑ i,(nuclei.map fun n=>n.1/‖x i-n.2‖).sum
def T (p:X→ℝ) := ∫ x,kinetic S.mass p x
lemma wi (h:S.IsState p) : Integrable fun x=>W x*p x^2 := by
  simp only [W,pairSum,Finset.sum_mul]
  --> ⊢ Integrable (fun x => ∑ x_1, ∑ i < x_1, 1 / ‖x x_1 - x i‖ * p x ^ 2) volume
  refine integrable_finset_sum _ fun i _=>integrable_finset_sum _ fun j hj=>?_
  --> i : Fin 29;  x✝ : i ∈ Finset.univ;  j : Fin 29;  hj : j ∈ Finset.Iio i
  --> ⊢ Integrable (fun x => 1 / ‖x i - x j‖ * p x ^ 2) volume
  exact (core h 0 1 i (by simp) one_pos (fun x=>x j) (by fun_prop) (by simp [ee,(Finset.mem_Iio.1 hj).ne])).1
def L (f g:X→ℝ) := Integrable f ∧ Integrable g ∧ ∫ x,f x≤∫ x,g x
lemma ls {α} (l:List α) (f g:α→X→ℝ) (h:∀ a∈l,L (f a) (g a)) : L (fun x=>(l.map (f · x)).sum) (fun x=>(l.map (g · x)).sum) := by
  induction l with
  --> h : ∀ a ∈ [], L (f a) (g a)
  --> ⊢ L (fun x => (List.map (fun x_1 => f x_1 x) []).sum) fun x => (List.map (fun x_1 => g x_1 x) []).sum
  | nil => simp [L]
  | cons a l ih =>
    --> a : α
    --> ih : (∀ a ∈ l, L (f a) (g a)) → L (fun x => (List.map (fun x_1 => f x_1 x) l).sum) fun x => (List.map (fun x_1 => g x_1 x) l).sum
    --> h : ∀ a_1 ∈ a :: l, L (f a_1) (g a_1)
    --> ⊢ L (fun x => (List.map (fun x_1 => f x_1 x) (a :: l)).sum) fun x => (List.map (fun x_1 => g x_1 x) (a :: l)).sum
    obtain ⟨u,v,w⟩:=h a (by simp)
    --> u : Integrable (f a) volume;  v : Integrable (g a) volume;  w : ∫ (x : X), f a x ≤ ∫ (x : X), g a x
    obtain ⟨b,c,d⟩:=ih fun a k=>h a (by simp [k])
    --> b : Integrable (fun x => (List.map (fun x_1 => f x_1 x) l).sum) volume
    --> c : Integrable (fun x => (List.map (fun x_1 => g x_1 x) l).sum) volume
    --> d : ∫ (x : X), (fun x => (List.map (fun x_1 => f x_1 x) l).sum) x ≤ ∫ (x : X), (fun x => (List.map (fun x_1 => g x_1 x) l).sum) x
    simp only [List.map_cons,List.sum_cons]
    --> ⊢ L (fun x => f a x + (List.map (fun x_1 => f x_1 x) l).sum) fun x => g a x + (List.map (fun x_1 => g x_1 x) l).sum
    exact ⟨u.add b,v.add c,by rw [integral_add u b,integral_add v c]; /-> ⊢ (∫ (a_1 : X), f a a_1) + ∫ (a : X), (List.map (fun x => f x a) l).sum ≤ (∫ (a_1 : X), g a a_1) + ∫ (a : X), (List.map (fun x => g x a) l).sum -/ linarith⟩
lemma ki (h:S.IsState p) : Integrable (kinetic S.mass p) := by
  have cp:=h.1.continuous
  --> cp : Continuous p
  have cd:=dc h
  --> cd : ∀ (i : Fin 29) (k : Fin 3), Continuous (dd p i k)
  exact ii h (by change Continuous fun x=>∑ i,∑ k,dd p i k x^2/(2*1); fun_prop) (by intro x a b; /-> x : X;  a : p x = 0;  b : fderiv ℝ p x = 0  ⊢ kinetic S.mass p x = 0 -/ simp [kinetic,b])
lemma tot (h:S.IsState p) (A B t:ℝ) (ht:0<t) (f g:Fin 29→X→ℝ) (l:∀ i,L (f i) (g i)) (u:∀ i x,g i x≤A*p x^2+B*Q p t i x) :
    Integrable (fun x=>∑ i,f i x) ∧ ∫ x,∑ i,f i x≤29*(A+B*t/2)+B/t*T p := by
  refine ⟨integrable_finset_sum _ fun i _=>(l i).1,?_⟩
  --> ⊢ ∫ (x : X), ∑ i, f i x ≤ 29 * (A + B * t / 2) + B / t * T p
  have cp:=h.1.continuous
  --> cp : Continuous p
  have cd:=dc h
  --> cd : ∀ (i : Fin 29) (k : Fin 3), Continuous (dd p i k)
  have a:Integrable fun x=>29*(A+B*t/2)*p x^2 := (ii h (by fun_prop (disch := intros; positivity)) (by intro x u v; /-> x : X;  u : p x = 0;  v : fderiv ℝ p x = 0  ⊢ 29 * (A + B * t / 2) * p x ^ 2 = 0 -/ simp [dd,u,v]))
  have b:=(ki h).const_mul (B/t)
  --> b : Integrable (fun x => B / t * kinetic S.mass p x) volume
  have c:=integral_mono (integrable_finset_sum Finset.univ fun i _=>(l i).2.1) (a.add b) (fun x=>by
    --> x : X
    --> ⊢ ∑ i, g i x ≤ ((fun x => 29 * (A + B * t / 2) * p x ^ 2) + fun x => B / t * kinetic S.mass p x) x
    have e (i):A*p x^2+B*Q p t i x=(A+B*t/2)*p x^2+B/t*∑ k,dd p i k x^2/(2*1) := by
      simp only [Q,Fin.sum_univ_three]; field_simp; /-> ⊢ A * p x ^ 2 * t * 2 + B * (p x ^ 2 * t ^ 2 + (dd p i 0 x ^ 2 + dd p i 1 x ^ 2 + dd p i 2 x ^ 2)) = p x ^ 2 * t * (A * 2 + B * t) + B * (dd p i 0 x ^ 2 + dd p i 1 x ^ 2 + dd p i 2 x ^ 2) -/ ring
    refine (Finset.sum_le_sum fun i _=>(u i x).trans_eq (e i)).trans_eq ?_
    --> ⊢ ∑ i, ((A + B * t / 2) * p x ^ 2 + B / t * ∑ k, dd p i k x ^ 2 / (2 * 1)) = …
    rw [Finset.sum_add_distrib]
    --> ⊢ ∑ x_1, (A + B * t / 2) * p x ^ 2 + ∑ x_1, B / t * ∑ k, dd p x_1 k x ^ 2 / (2 * 1) = …
    refine congrArg₂ (·+·) (by simp [mul_assoc]) (Finset.mul_sum _ _ _).symm)
  --> c : ∫ (x : X), ∑ i, g i x ≤ ∫ (x : X), ((fun x => 29 * (A + B * t / 2) * p x ^ 2) + fun x => B / t * kinetic S.mass p x) x
  rw [integral_add' a b,integral_const_mul,integral_const_mul,h.2.2.2,mul_one,integral_finset_sum _ fun i _=>(l i).2.1] at c
  --> c : ∑ i, ∫ (a : X), g i a ≤ 29 * (A + B * t / 2) + B / t * ∫ (a : X), kinetic S.mass p a
  rw [integral_finset_sum _ fun i _=>(l i).1]
  --> ⊢ ∑ i, ∫ (a : X), f i a ≤ 29 * (A + B * t / 2) + B / t * T p
  exact (Finset.sum_le_sum fun i _=>(l i).2.2).trans c
lemma zp : ∀ n∈nuclei,0≤n.1 := by simp [nuclei]
lemma geo (y:Space) : (nuclei.map fun n=>n.1/(1+2*‖y-n.2‖^2)).sum≤9.63 := by
  refine (List.sum_le_sum (g:=fun n=>n.1/(1+2*(y 2-n.2 2)^2)) fun n hn=>?_).trans ?_
  --> n : ℝ × Space;  hn : n ∈ nuclei
  --> ⊢ n.1 / (1 + 2 * ‖y - n.2‖ ^ 2) ≤ n.1 / (1 + 2 * (y.ofLp 2 - n.2.ofLp 2) ^ 2)
  · refine div_le_div_of_nonneg_left (zp n hn) (by positivity) ?_
    --> ⊢ 1 + 2 * (y.ofLp 2 - n.2.ofLp 2) ^ 2 ≤ 1 + 2 * ‖y - n.2‖ ^ 2
    simp [EuclideanSpace.norm_sq_eq,Fin.sum_univ_three]; /-> ⊢ 0 ≤ (y.ofLp 0 - n.2.ofLp 0) ^ 2 + (y.ofLp 1 - n.2.ofLp 1) ^ 2 -/ positivity
  --> ⊢ (List.map (fun n => n.1 / (1 + 2 * (y.ofLp 2 - n.2.ofLp 2) ^ 2)) nuclei).sum ≤ 9.63
  · simpa [nuclei,add_assoc] using line (y 2)
lemma vb (h:S.IsState p) (t:ℝ) (ht:0<t) : Integrable (fun x=>V x*p x^2) ∧ mean V p≤29*(26.1446+9.63*t/2)+9.63/t*T p := by
  simp only [mean,V,Finset.sum_mul,←List.sum_map_mul_right]
  --> ⊢ Integrable (fun x => ∑ x_1, (List.map (fun b => b.1 / ‖x x_1 - b.2‖ * p x ^ 2) nuclei).sum) volume ∧ ∫ (x : Fin 29 → Space), ∑ x_1, (List.map (fun b => b.1 / ‖x x_1 - b.2‖ * p x ^ 2) nuclei).sum ≤ …
  refine tot h _ _ t ht _ (fun i x=>(nuclei.map fun n=>n.1*R p 2 t i n.2 x).sum) (fun i=>ls _ _ _ fun n hn=>?_) fun i x=>?_
  --> i : Fin 29;  n : ℝ × Space;  hn : n ∈ nuclei
  --> ⊢ L (fun x => n.1 / ‖x i - n.2‖ * p x ^ 2) fun x => n.1 * R p 2 t i n.2 x
  · simp only [div_eq_mul_one_div n.1,mul_assoc]
    --> ⊢ L (fun x => n.1 * (1 / ‖x i - n.2‖ * p x ^ 2)) fun x => n.1 * R p 2 t i n.2 x
    refine ⟨(ni h i _).const_mul _,(ri h 2 t i (by simp) _ continuous_const).const_mul _,?_⟩
    --> ⊢ ∫ (x : X), (fun x => n.1 * (1 / ‖x i - n.2‖ * p x ^ 2)) x ≤ ∫ (x : X), (fun x => n.1 * R p 2 t i n.2 x) x
    rw [integral_const_mul,integral_const_mul]
    --> ⊢ n.1 * ∫ (a : X), 1 / ‖a i - n.2‖ * p a ^ 2 ≤ n.1 * ∫ (a : X), R p 2 t i n.2 a
    exact mul_le_mul_of_nonneg_left (core h 2 t i (by simp) ht (fun _=>n.2) continuous_const (by simp)).2 (zp n hn)
  --> i : Fin 29;  x : X
  --> ⊢ (List.map (fun n => n.1 * R p 2 t i n.2 x) nuclei).sum ≤ 26.1446 * p x ^ 2 + 9.63 * Q p t i x
  · have a:=mul_le_mul_of_nonneg_right (geo (x i)) (show 0≤1.42*p x^2+Q p t i x by unfold Q; /-> ⊢ 0 ≤ 1.42 * p x ^ 2 + (t ^ 2 * p x ^ 2 + ∑ k, dd p i k x ^ 2) / (2 * t) -/ positivity)
    --> a : (List.map (fun n => n.1 / (1 + 2 * ‖x i - n.2‖ ^ 2)) nuclei).sum * (1.42 * p x ^ 2 + Q p t i x) ≤ 9.63 * (1.42 * p x ^ 2 + Q p t i x)
    simp only [nuclei,List.map_cons,List.map_nil,List.sum_cons,List.sum_nil,R] at a ⊢
    linear_combination a
lemma db (h:S.IsState p) : directEnergy p≤29*(319+T p/22)/2 := by
  have a (a:Space):=tot h 0 1 22 (by simp) (fun i x=>1/‖x i-a‖*p x^2) (fun i=>R p 0 22 i a)
    (fun i=>⟨ni h i a,ri h 0 22 i le_rfl _ continuous_const,(core h 0 22 i (by simp) (by simp) (fun _=>a) continuous_const (by simp)).2⟩) (by simp [R])
  --> a : ∀ (a : Space), Integrable (fun x => ∑ i, 1 / ‖x i - a‖ * p x ^ 2) volume ∧ ∫ (x : X), ∑ i, 1 / ‖x i - a‖ * p x ^ 2 ≤ 29 * (0 + 1 * 22 / 2) + 1 / 22 * T p
  have b (x:X):mean (fun y=>∑ i,∑ j,1/‖x i-y j‖) p≤29*(319+T p/22) := by
    simp only [mean,Finset.sum_mul,norm_sub_rev (x _)]
    --> ⊢ ∫ (x_1 : Fin 29 → Space), ∑ x_2, ∑ i, 1 / ‖x_1 i - x x_2‖ * p x_1 ^ 2 ≤ 29 * (319 + T p / 22)
    rw [integral_finset_sum _ fun i _=>(a (x i)).1]
    --> ⊢ ∑ i, ∫ (a : X), ∑ i_1, 1 / ‖a i_1 - x i‖ * p a ^ 2 ≤ 29 * (319 + T p / 22)
    refine (Finset.sum_le_sum fun i _=>(a (x i)).2).trans ?_
    --> ⊢ ∑ i, (29 * (0 + 1 * 22 / 2) + 1 / 22 * T p) ≤ 29 * (319 + T p / 22)
    simp; /-> ⊢ 29 * (29 * (22 / 2)) + 29 * (22⁻¹ * T p) ≤ 29 * (319 + T p / 22) -/ linarith
  have cp:=h.1.continuous
  --> cp : Continuous p
  have cd:=dc h
  --> cd : ∀ (i : Fin 29) (k : Fin 3), Continuous (dd p i k)
  unfold directEnergy
  --> ⊢ mean (fun x => mean (fun y => ∑ i, ∑ j, 1 / ‖x i - y j‖) p) p / 2 ≤ 29 * (319 + T p / 22) / 2
  gcongr 1
  --> ⊢ mean (fun x => mean (fun y => ∑ i, ∑ j, 1 / ‖x i - y j‖) p) p ≤ 29 * (319 + T p / 22)
  refine (integral_mono_of_nonneg (g:=fun x=>29*(319+T p/22)*p x^2) (.of_forall fun x=>by unfold mean; positivity) (ii h (by fun_prop (disch := intros; positivity)) (by intro x u v; simp [dd,u,v])) (.of_forall fun x=>mul_le_mul_of_nonneg_right (b x) (sq_nonneg _))).trans ?_
  --> ⊢ ∫ (a : X), 29 * (319 + T p / 22) * p a ^ 2 ≤ 29 * (319 + T p / 22)
  rw [integral_const_mul,h.2.2.2,mul_one]
lemma en (h:S.IsState p) : S.energy p=T p+(mean W p-mean V p+nuclearRepulsion nuclei) := by
  have cp:=h.1.continuous
  --> cp : Continuous p
  have cd:=dc h
  --> cd : ∀ (i : Fin 29) (k : Fin 3), Continuous (dd p i k)
  have a:Integrable fun x=>nuclearRepulsion nuclei*p x^2 := (ii h (by fun_prop (disch := intros; positivity)) (by intro x u v; /-> x : X;  u : p x = 0;  v : fderiv ℝ p x = 0  ⊢ nuclearRepulsion nuclei * p x ^ 2 = 0 -/ simp [dd,u,v]))
  have v:=(vb h 1 one_pos).1
  --> v : Integrable (fun x => V x * p x ^ 2) volume
  have w:=wi h
  --> w : Integrable (fun x => W x * p x ^ 2) volume
  have e (x):S.potential x*p x^2=W x*p x^2-V x*p x^2+nuclearRepulsion nuclei*p x^2 := by
    simp only [S,molecule,coulomb,W,V,pairSum,Finset.sum_sub_distrib]; /-> ⊢ (∑ x_1, ∑ j < x_1, 1 / ‖x x_1 - x j‖ - ∑ x_1, (List.map (fun n => n.1 / ‖x x_1 - n.2‖) nuclei).sum + nuclearRepulsion nuclei) * p x ^ 2 = (∑ x_1, ∑ j < x_1, 1 / ‖x x_1 - x j‖) * p x ^ 2 - (∑ x_1, (List.map (fun n => n.1 / ‖x x_1 - n.2‖) nuclei).sum) * p x ^ 2 + nuclearRepulsion nuclei * p x ^ 2 -/ ring
  simp only [Particles.energy,e]
  --> ⊢ ∫ (x : Fin 29 → Space), kinetic S.mass p x + (W x * p x ^ 2 - V x * p x ^ 2 + nuclearRepulsion nuclei * p x ^ 2) = …
  rw [integral_add (ki h),integral_add _ a,integral_sub w v,integral_const_mul,h.2.2.2,mul_one]
  --> ⊢ (∫ (a : Fin 29 → Space), kinetic S.mass p a) + (((∫ (a : X), W a * p a ^ 2) - ∫ (a : X), V a * p a ^ 2) + nuclearRepulsion nuclei) = …
  exacts [rfl,w.sub v,(w.sub v).add a]
lemma sc (h:S.IsState p) (s:ℝ) (hs:0<s) : ∃ q,S.IsState q ∧ S.energy q ≤ s^2*T p+(s*mean W p+nuclearRepulsion nuclei) := by
  obtain ⟨c,k⟩:∃ c:ℝ,∀ f:X→ℝ,∫ x,c^2*f (s•x)=∫ x,f x := by
    refine ⟨√(s^Module.finrank ℝ X),fun f=>?_⟩
    --> f : X → ℝ  ⊢ ∫ (x : X), √(s ^ Module.finrank ℝ X) ^ 2 * f (s • x) = ∫ (x : X), f x
    rw [integral_const_mul,Measure.integral_comp_smul_of_nonneg volume f s (hR:=hs.le),Real.sq_sqrt (by positivity),smul_eq_mul,mul_inv_cancel_left₀ (by positivity)]
  let q (x:X):=c*p (s•x)
  have d:=h.1
  --> d : ContDiff ℝ (↑⊤) p
  have a:S.IsState q := by
    refine ⟨by fun_prop,(h.2.1.comp_smul hs.ne').mul_left,fun i j a b x=>?_,?_⟩
    --> i j : Fin 29;  a : i ≠ j;  b : ↑i < 15 ↔ ↑j < 15;  x : Fin 29 → Space
    --> ⊢ q (x ∘ ⇑(Equiv.swap i j)) = -q x
    · exact (congrArg (c*·) (h.2.2.1 i j a b (s•x))).trans (mul_neg _ _)
    --> ⊢ ∫ (x : Fin 29 → Space), q x ^ 2 = 1
    · simp only [q,mul_pow]; /-> ⊢ ∫ (x : Fin 29 → Space), c ^ 2 * p (s • x) ^ 2 = 1 -/ exact (k _).trans h.2.2.2
  have m (f:X→ℝ) (e:∀ x,f (s•x)=f x*s⁻¹):mean f q=s*mean f p := by
    unfold mean
    --> ⊢ ∫ (x : Fin 29 → Space), f x * q x ^ 2 = s * ∫ (x : Fin 29 → Space), f x * p x ^ 2
    rw [←k fun x=>f x*p x^2,←integral_const_mul]
    --> ⊢ ∫ (x : Fin 29 → Space), f x * q x ^ 2 = ∫ (a : X), s * (c ^ 2 * (f (s • a) * p (s • a) ^ 2))
    congr 1; funext x; simp only [e,q]; /-> x : Fin 29 → Space  ⊢ f x * (c * p (s • x)) ^ 2 = s * (c ^ 2 * (f x * s⁻¹ * p (s • x) ^ 2)) -/ field_simp
  have n (z:ℝ) (y:Space):z/‖s•y‖=z/‖y‖*s⁻¹ := by rw [norm_smul,Real.norm_of_nonneg hs.le]; /-> ⊢ z / (s * ‖y‖) = z / ‖y‖ * s⁻¹ -/ ring
  have w:=m W (fun x=>by simp only [W,pairSum,Pi.smul_apply,←smul_sub,n,Finset.sum_mul])
  --> w : mean W q = s * mean W p
  have t:T q=s^2*T p := by
    unfold T
    --> ⊢ ∫ (x : Fin 29 → Space), kinetic S.mass q x = s ^ 2 * ∫ (x : Fin 29 → Space), kinetic S.mass p x
    rw [←k (kinetic S.mass p),←integral_const_mul]
    --> ⊢ ∫ (x : Fin 29 → Space), kinetic S.mass q x = ∫ (a : X), s ^ 2 * (c ^ 2 * kinetic S.mass p (s • a))
    congr 1; funext x
    --> x : Fin 29 → Space  ⊢ kinetic S.mass q x = s ^ 2 * (c ^ 2 * kinetic S.mass p (s • x))
    have e:HasFDerivAt q _ x := (((d.differentiable (by simp)) (s•x)).hasFDerivAt.comp x ((hasFDerivAt_id (𝕜:=ℝ) x).const_smul s)).const_mul c
    --> e : HasFDerivAt q (c • fderiv ℝ p (s • x) ∘SL (s • ContinuousLinearMap.id ℝ (Fin 29 → Space))) x
    simp only [kinetic,e.fderiv,Finset.mul_sum]
    --> ⊢ ∑ x_1, ∑ x_2, (c • fderiv ℝ p (s • x) ∘SL (s • ContinuousLinearMap.id ℝ (Fin 29 → Space))) (Pi.single x_1 (EuclideanSpace.single x_2 1)) ^ 2 / (2 * S.mass x_1) = ∑ x_1, ∑ i, s ^ 2 * (c ^ 2 * ((fderiv ℝ p (s • x)) (Pi.single x_1 (EuclideanSpace.single i 1)) ^ 2 / (2 * S.mass x_1)))
    refine Finset.sum_congr rfl fun i _=>Finset.sum_congr rfl fun k _=>?_
    --> i : Fin 29;  x✝¹ : i ∈ Finset.univ;  k : Fin 3;  x✝ : k ∈ Finset.univ
    --> ⊢ … (Pi.single i (EuclideanSpace.single k 1)) ^ 2 / (2 * S.mass i) = s ^ 2 * (c ^ 2 * ((fderiv ℝ p (s • x)) (Pi.single i (EuclideanSpace.single k 1)) ^ 2 / (2 * S.mass i)))
    simp; /-> ⊢ (c * (s * …)) ^ 2 / (2 * S.mass i) = s ^ 2 * (c ^ 2 * ((fderiv ℝ p (s • x)) (Pi.single i (EuclideanSpace.single k 1)) ^ 2 / (2 * S.mass i))) -/ ring
  have v:0≤ mean V q := by
    simp only [mean,V,nuclei,List.map_cons,List.map_nil,List.sum_cons,List.sum_nil]; /-> ⊢ 0 ≤ ∫ (x : Fin 29 → Space), (∑ i, (6 / ‖x i - !₂[-4e-3, -0.377, -3.438]‖ + (6 / ‖x i - !₂[0, 0.284, -1.264]‖ + (8 / ‖x i - !₂[-7e-3, 1.019, 1.056]‖ + (6 / ‖x i - !₂[62e-3, -0.696, 2.959]‖ + (1 / ‖x i - !₂[-1e-3, -0.843, -5.359]‖ + (1 / ‖x i - !₂[-0.122, -2.677, 2.567]‖ + (1 / ‖x i - !₂[-0.17, 0.102, 4.802]‖ + 0)))))))) * q x ^ 2 -/ positivity
  exact ⟨q,a,by linarith [en a]⟩
lemma ex : ∃ p,S.IsState p := …  -- left out, as it's proved elsewhere
lemma w0 (p:X→ℝ) : 0≤ mean W p := by unfold mean W pairSum; positivity
lemma e0 : S.groundEnergy≤nuclearRepulsion nuclei := by
  have b:BddBelow (S.energy '' {p|S.IsState p}) := by
    use nuclearRepulsion nuclei-9999
    --> ⊢ nuclearRepulsion nuclei - 9999 ∈ lowerBounds (S.energy '' {p | S.IsState p})
    rintro _ ⟨p,h,rfl⟩
    --> p : (Fin 29 → Space) → ℝ;  h : p ∈ {p | S.IsState p}  ⊢ nuclearRepulsion nuclei - 9999 ≤ S.energy p
    linarith [en h,w0 p,(vb h 9.63 (by norm_num)).2]
  obtain ⟨p,h⟩:=ex
  --> p : (Fin 29 → Space) → ℝ;  h : S.IsState p
  have c:Continuous fun s:ℝ=>s^2*T p+(s*mean W p+nuclearRepulsion nuclei) := by fun_prop
  have :=ge_of_tendsto (b:=S.groundEnergy) (c.continuousWithinAt (s:=Set.Ioi 0) (x:=0)) (eventually_nhdsWithin_of_forall fun s hs=>by
    --> s : ℝ;  hs : s ∈ Set.Ioi 0  ⊢ S.groundEnergy ≤ s ^ 2 * T p + (s * mean W p + nuclearRepulsion nuclei)
    obtain ⟨q,a,e⟩:=sc h s hs
    --> q : (Fin 29 → Space) → ℝ;  a : S.IsState q
    --> e : S.energy q ≤ s ^ 2 * T p + (s * mean W p + nuclearRepulsion nuclei)
    exact (csInf_le b ⟨q,a,rfl⟩).trans e)
  --> this : S.groundEnergy ≤ (fun s => s ^ 2 * T p + (s * mean W p + nuclearRepulsion nuclei)) 0
  simpa using this
lemma both (h:S.IsState p) (e:S.energy p≤S.groundEnergy+0.01) : -9115≤ mean W p-directEnergy p ∧ mean W p-directEnergy p≤2102.9 := by
  have :0≤directEnergy p := by unfold directEnergy mean; /-> ⊢ 0 ≤ (∫ (x : Fin 29 → Space), (fun x => ∫ (x_1 : Fin 29 → Space), (fun y => ∑ i, ∑ j, 1 / ‖x i - y j‖) x_1 * p x_1 ^ 2) x * p x ^ 2) / 2 -/ positivity
  constructor <;> linarith [en h,w0 p,e0,db h,(vb h 9.63 (by norm_num)).2,(vb h 21.67 (by norm_num)).2]
theorem main : Facts → Claim (-9115) ∧ ¬Claim (2103) := by
  intro _
  --> a✝ : Facts
  let A:Set ℝ:={a|∃ ε>0,∀ p,S.IsState p → S.energy p≤S.groundEnergy+ε → a≤ mean W p-directEnergy p}
  have l: -9115∈A:=⟨0.01,by norm_num,fun p h e=>(both h e).1⟩
  have u:∀ a∈A,a≤2102.9 := by
    rintro a ⟨e,he,k⟩
    --> a e : ℝ;  he : e > 0
    --> k : ∀ (p : (Fin 29 → Space) → ℝ), S.IsState p → S.energy p ≤ S.groundEnergy + e → a ≤ mean W p - directEnergy p
    obtain ⟨_,⟨p,h,rfl⟩,v⟩:=Real.lt_sInf_add_pos (Set.Nonempty.image S.energy (s:={p|S.IsState p}) ex) (show 0< min e 0.01 by positivity)
    --> p : (Fin 29 → Space) → ℝ;  h : p ∈ {p | S.IsState p}
    --> v : S.energy p < sInf (S.energy '' {p | S.IsState p}) + min e 1e-2
    change _<S.groundEnergy+_ at v
    --> v : S.energy p < S.groundEnergy + min e 1e-2
    exact (k p h (by linarith [min_le_left e 0.01])).trans (both h (by linarith [min_le_right e 0.01])).2
  change _ ≤ sSup A ∧ ¬_ ≤ sSup A
  --> ⊢ -9115 ≤ sSup A ∧ ¬2103 ≤ sSup A
  exact ⟨le_csSup ⟨_,u⟩ l,by linarith [csSup_le ⟨_,l⟩ u]⟩
end
```
